# Isotope shift of Ga²⁴⁺: bounds proved in Lean

## Problem

I want rigorous lower and upper bounds on the mass shift of the ground-state energy of the gallium ion Ga²⁴⁺, in hartree: the energy of seven electrons with the gallium-69 nucleus, less that with the gallium-71 nucleus. A nucleus of finite mass moves. The Hamiltonian is the nonrelativistic Coulomb one for point charges, with no other interaction. The Lean file below gives the masses, in electron masses. Any total spin is allowed: the file shares identical particles evenly among their spin projections, which loses no energy level.

## Result

The exact value is between 0 and 0.00245353.

## The claim in Lean 4

```lean
import Mathlib

open MeasureTheory

abbrev Space := EuclideanSpace ℝ (Fin 3)

/-- `N` quantum particles: their masses, their potential energy, and a condition on their wave function. -/
structure Particles (N : ℕ) where
  mass : Fin N → ℝ
  potential : (Fin N → Space) → ℝ
  Allowed : ((Fin N → Space) → ℝ) → Prop

def Particles.IsState {N : ℕ} (S : Particles N) (ψ : (Fin N → Space) → ℝ) : Prop :=
  ContDiff ℝ (⊤ : ℕ∞) ψ ∧ HasCompactSupport ψ ∧ S.Allowed ψ ∧ ∫ x, ψ x ^ 2 = 1

noncomputable def kinetic {N : ℕ} (mass : Fin N → ℝ) (ψ : (Fin N → Space) → ℝ)
    (x : Fin N → Space) : ℝ :=
  ∑ i, ∑ k, fderiv ℝ ψ x (Pi.single i (EuclideanSpace.single k 1)) ^ 2 / (2 * mass i)

noncomputable def Particles.energy {N : ℕ} (S : Particles N) (ψ : (Fin N → Space) → ℝ) : ℝ :=
  ∫ x, (kinetic S.mass ψ x + S.potential x * ψ x ^ 2)

noncomputable def Particles.groundEnergy {N : ℕ} (S : Particles N) : ℝ :=
  sInf (S.energy '' {ψ | S.IsState ψ})

/-- The Pauli principle for electrons, of which the first `up` have spin up and the rest spin down. -/
def Pauli {N : ℕ} (up : ℕ) (ψ : (Fin N → Space) → ℝ) : Prop :=
  ∀ i j : Fin N, i ≠ j → (i.val < up ↔ j.val < up) → ∀ x, ψ (x ∘ Equiv.swap i j) = -ψ x

/-- The Coulomb energy of electrons at `x`, among nuclei given as (charge, position). -/
noncomputable def coulomb {N : ℕ} (nuclei : List (ℝ × Space)) (x : Fin N → Space) : ℝ :=
  ∑ i, ((∑ j ∈ Finset.Iio i, 1 / ‖x i - x j‖) - (nuclei.map fun n => n.1 / ‖x i - n.2‖).sum)

/-- The Coulomb repulsion of the nuclei, with each pair counted once. -/
noncomputable def nuclearRepulsion : List (ℝ × Space) → ℝ
  | [] => 0
  | n :: rest => (rest.map fun m => n.1 * m.1 / ‖n.2 - m.2‖).sum + nuclearRepulsion rest

/-- `N` electrons, `up` of them with spin up, among fixed nuclei. -/
noncomputable def molecule (N up : ℕ) (nuclei : List (ℝ × Space)) : Particles N where
  mass _ := 1
  potential x := coulomb nuclei x + nuclearRepulsion nuclei
  Allowed := Pauli up

/-- The same particles, with a further condition on their wave function. -/
def Particles.restrict {N : ℕ} (S : Particles N) (P : ((Fin N → Space) → ℝ) → Prop) : Particles N :=
  { S with Allowed := fun ψ => S.Allowed ψ ∧ P ψ }

/-- The same particles, with `V` added to their potential energy. -/
def Particles.perturb {N : ℕ} (S : Particles N) (V : (Fin N → Space) → ℝ) : Particles N :=
  { S with potential := fun x => S.potential x + V x }

/-- The energy levels, by the min-max principle. They are counted from 0, with multiplicity. -/
noncomputable def Particles.level {N : ℕ} (S : Particles N) (k : ℕ) : ℝ :=
  sInf {E | ∃ ψ : Fin (k + 1) → (Fin N → Space) → ℝ, ∀ c : Fin (k + 1) → ℝ, ∑ a, c a ^ 2 = 1 →
    S.IsState (∑ a, c a • ψ a) ∧ S.energy (∑ a, c a • ψ a) ≤ E}

noncomputable def mean {N : ℕ} (f ψ : (Fin N → Space) → ℝ) : ℝ :=
  ∫ x, f x * ψ x ^ 2

/-- The value of `A` in the ground state, or its least value if there are several: the lower limit of
`A ψ` as the energy of `ψ` tends to the lowest. -/
noncomputable def Particles.groundValue {N : ℕ} (S : Particles N) (A : ((Fin N → Space) → ℝ) → ℝ) : ℝ :=
  sSup {a | ∃ ε > 0, ∀ ψ, S.IsState ψ → S.energy ψ ≤ S.groundEnergy + ε → a ≤ A ψ}

/-- Moving point charges, among any fixed nuclei. Particles with the same label are identical and have
the same spin projection. They are bosons if that label is in `bosons`, and otherwise fermions. -/
noncomputable def moving (N : ℕ) (mass charge : Fin N → ℝ) (label : Fin N → ℕ) (bosons : List ℕ)
    (fixed : List (ℝ × Space)) : Particles N where
  mass := mass
  potential x := (∑ i, ((∑ j ∈ Finset.Iio i, charge i * charge j / ‖x i - x j‖) +
    (fixed.map fun n => charge i * n.1 / ‖x i - n.2‖).sum)) + nuclearRepulsion fixed
  Allowed ψ := ∀ i j, i ≠ j → label i = label j →
    ∀ x, ψ (x ∘ Equiv.swap i j) = if label i ∈ bosons then ψ x else -ψ x

noncomputable def lighter : Particles 8 :=
  moving 8
    (mass := ![1, 1, 1, 1, 1, 1, 1, 125612.7])
    (charge := ![-1, -1, -1, -1, -1, -1, -1, 31])
    (label := ![0, 0, 0, 0, 1, 1, 1, 2])
    (bosons := []) (fixed := [])

noncomputable def heavier : Particles 8 :=
  moving 8
    (mass := ![1, 1, 1, 1, 1, 1, 1, 129256.9])
    (charge := ![-1, -1, -1, -1, -1, -1, -1, 31])
    (label := ![0, 0, 0, 0, 1, 1, 1, 2])
    (bosons := []) (fixed := [])

noncomputable def quantity : ℝ :=
  lighter.groundEnergy - heavier.groundEnergy

def Claim (bound : ℝ) : Prop :=
  bound ≤ quantity
```

No numerical facts are assumed, so `Facts` below is just `True`.

## Proof

Comments that start with `-->` or `/->` are Lean's own output: what is new in the first goal and its hypotheses before the next tactic, apart from very long entries. In them, … is a subterm that hasn't changed since that goal or hypothesis was last shown.

```lean
-- Left out here: 1117 repetitive declarations (Config, unit, unitOf, …, add_spins).
section
open QM
noncomputable section
lemma mol (c:Space) : AtLeast (molecule 7 4 [(31,c)]) (-1561.625) := by
 intro u hu hp
 --> u : (Fin 7 → Space) → ℝ;  hu : Test u;  hp : (molecule 7 4 [(31, c)]).Allowed u
 --> ⊢ -1561.625 * ∫ (x : Fin 7 → Space), u x ^ 2 ≤ (molecule 7 4 [(31, c)]).energy u
 have w : Weight fun x:Space => -31/‖x-c‖ := by fun_prop
 have z : hydrogenShells 1 = {(0,0,0)} := by decide
 have m : (0,0,0) ∈ hydrogenShells 1 := by decide
 have p : (0:ℝ)<31 := by norm_num
 have tr := trial_hydrogenState p m
 --> tr : Trial (hydrogenState 31 (0, 0, 0))
 have n : ∫ y, hydrogenState 31 (0,0,0) (y-c)^2 = 1 := by
  rw [integral_sub_right_eq_self (fun y => hydrogenState 31 (0,0,0) y^2)]
  --> ⊢ ∫ (x : Space), hydrogenState 31 (0, 0, 0) x ^ 2 ∂volume = 1
  simpa [sq] using hydrogenState_orthonormal p m m
 have f := fun s => filling_squares (t:={()}) (w:=fun _=>360.375) (e:= -120.125) (f:=fun _ y=>hydrogenState 31 (0,0,0) (y-c)) s (by norm_num : 4≤7) hp hu w (by intros; simp only [hydrogenState_zero p]; apply Trial.rapid; fun_prop (disch:=norm_num)) (by norm_num) (by
  --> s : ℕ
  --> ⊢ ∀ (u : Space → ℝ), Test u → -120.125 * ∫ (y : Space), u y ^ 2 ≤ form₁ (fun x => -31 / ‖x - c‖) u u + ∑ a ∈ {()}, 360.375 * (∫ (y : Space), hydrogenState 31 (0, 0, 0) (y - c) * u y) ^ 2
  intro v hv
  --> v : Space → ℝ;  hv : Test v
  --> ⊢ -120.125 * ∫ (y : Space), v y ^ 2 ≤ form₁ (fun x => -31 / ‖x - c‖) v v + ∑ a ∈ {()}, 360.375 * (∫ (y : Space), hydrogenState 31 (0, 0, 0) (y - c) * v y) ^ 2
  have := hydrogen_shells p c 1 hv
  --> this : (bohrLevel 31 1 * ∫ (x : Space), v x ^ 2) - ∑ q ∈ hydrogenShells 1, (bohrLevel 31 1 - bohrLevel 31 (q.2.2 + q.1)) * (∫ (x : Space), hydrogenState 31 q (x - c) * v x) ^ 2 ≤ form₁ (fun x => -31 / ‖x - c‖) v v
  rw [z] at this
  --> this : … - ∑ q ∈ {(0, 0, 0)}, … ≤ form₁ (fun x => -31 / ‖x - c‖) v v
  norm_num [bohrLevel] at this ⊢
  --> this : -(961 / 8 * ∫ (x : Space), v x ^ 2) ≤ form₁ (fun x => -31 / ‖x - c‖) v v + 2883 / 8 * (∫ (x : Space), hydrogenState 31 (0, 0, 0) (x - c) * v x) ^ 2
  --> ⊢ -(961 / 8 * ∫ (y : Space), v y ^ 2) ≤ form₁ (fun x => -31 / ‖x - c‖) v v + 2883 / 8 * …
  linarith)
 --> f : ∀ (s : ℕ), (↑(spinCount 7 4 s) * -120.125 - ∑ a ∈ {()}, 360.375 * ∫ (y : Space), hydrogenState 31 (0, 0, 0) (y - c) ^ 2) * ∫ (x : Config 7), u x ^ 2 ≤ ∑ i with spin 4 i = s, ((∫ (x : Config 7), gradSqOf i u x) / 2 + ∫ (x : Config 7), -31 / ‖x i - c‖ * u x ^ 2)
 have g := add_spins (f 0) (f 1)
 --> g : ((↑(spinCount 7 4 0) * -120.125 - ∑ a ∈ {()}, 360.375 * ∫ (y : Space), hydrogenState 31 (0, 0, 0) (y - c) ^ 2) * ∫ (x : Config 7), u x ^ 2) + (↑(spinCount 7 4 1) * -120.125 - ∑ a ∈ {()}, 360.375 * ∫ (y : Space), hydrogenState 31 (0, 0, 0) (y - c) ^ 2) * ∫ (x : Config 7), u x ^ 2 ≤ ∑ i, ((∫ (x : Config 7), gradSqOf i u x) / 2 + ∫ (x : Config 7), -31 / ‖x i - c‖ * u x ^ 2)
 simp only [n] at g
 --> g : ((↑(spinCount 7 4 0) * -120.125 - ∑ x ∈ {()}, 360.375 * 1) * ∫ (x : Config 7), u x ^ 2) + (↑(spinCount 7 4 1) * -120.125 - ∑ x ∈ {()}, 360.375 * 1) * ∫ (x : Config 7), u x ^ 2 ≤ …
 have t : Trial u := by fun_prop
 have a (i) : Integrable (gradSqOf i u) := by unfold gradSqOf; /-> ⊢ Integrable (fun x => ∑ k, pd (unitOf i k) u x ^ 2) volume -/ fun_prop
 have b (i) : Integrable fun x:Config 7 => -31/‖x i-c‖*u x^2 := by fun_prop
 have d : Integrable fun x => coulomb [(31,c)] x*u x^2 := by fun_prop
 have k : ∫ x, ∑ i, (gradSqOf i u x/2+ -31/‖x i-c‖*u x^2) ≤ (molecule 7 4 [(31,c)]).energy u := by
  simp only [Particles.energy,molecule,kinetic_eq,nuclearRepulsion,List.map_nil,List.sum_nil,add_zero,mul_one]
  --> ⊢ … ≤ ∫ (x : Fin 7 → Space), ∑ x_1, gradSqOf x_1 u x / 2 + coulomb [(31, c)] x * u x ^ 2
  refine integral_mono (by fun_prop) (by fun_prop) fun x => ?_
  --> x : Config 7
  --> ⊢ ∑ i, (gradSqOf i u x / 2 + -31 / ‖x i - c‖ * u x ^ 2) ≤ ∑ x_1, gradSqOf x_1 u x / 2 + coulomb [(31, c)] x * u x ^ 2
  simp only [Finset.sum_add_distrib,←Finset.sum_mul,coulomb]
  --> ⊢ ∑ x_1, gradSqOf x_1 u x / 2 + (∑ i, -31 / ‖x i - c‖) * u x ^ 2 ≤ ∑ x_1, gradSqOf x_1 u x / 2 + (∑ i, (∑ j < i, 1 / ‖x i - x j‖ - (List.map (fun n => n.1 / ‖x i - n.2‖) [(31, c)]).sum)) * u x ^ 2
  gcongr with i
  --> i : Fin 7;  a✝ : i ∈ Finset.univ
  --> ⊢ -31 / ‖x i - c‖ ≤ ∑ j < i, 1 / ‖x i - x j‖ - (List.map (fun n => n.1 / ‖x i - n.2‖) [(31, c)]).sum
  simp [neg_div]
  --> ⊢ 0 ≤ ∑ x_1 < i, ‖x i - x x_1‖⁻¹
  positivity
 rw [integral_finset_sum _ (by intros; fun_prop)] at k
 --> k : ∑ i, ∫ (a : Config 7), gradSqOf i u a / 2 + -31 / ‖a i - c‖ * u a ^ 2 ≤ (molecule 7 4 [(31, c)]).energy u
 simp only [fun i => integral_add ((a i).div_const 2) (b i),integral_div] at k
 --> k : ∑ x, ((∫ (a : Config 7), gradSqOf x u a) / 2 + ∫ (a : Config 7), -31 / ‖a x - c‖ * u a ^ 2) ≤ (molecule 7 4 [(31, c)]).energy u
 refine le_trans ?_ (g.trans k)
 --> ⊢ … ≤ ((↑(spinCount 7 4 0) * -120.125 - ∑ x ∈ {()}, 360.375 * 1) * ∫ (x : Config 7), u x ^ 2) + (↑(spinCount 7 4 1) * -120.125 - ∑ x ∈ {()}, 360.375 * 1) * ∫ (x : Config 7), u x ^ 2
 norm_num [spinCount]
 --> ⊢ (2883 / 4 * ∫ (x : Config 7), u x ^ 2) + 6727 / 8 * ∫ (x : Config 7), u x ^ 2 ≤ 12493 / 8 * ∫ (x : Fin 7 → Space), u x ^ 2
 linarith
lemma rl : Regular lighter := Mild.regular (by simp only [lighter,moving,List.map_nil,List.sum_nil]; fun_prop) (by intro i; fin_cases i <;> norm_num [lighter,moving]) (sector_labels _ _)
lemma rh : Regular heavier := Mild.regular (by simp only [heavier,moving,List.map_nil,List.sum_nil]; fun_prop) (by intro i; fin_cases i <;> norm_num [heavier,moving]) (sector_labels _ _)
lemma ik {N} (m) {u:Config N→ℝ} (h:Test u) : Integrable (kinetic m u) := by
 change Integrable fun x => ∑ i,∑ k,pd (unitOf i k) u x^2/(2*m i)
 fun_prop
lemma iv {N} {S:Particles N} (r:Regular S) {u:Config N→ℝ} (h:Test u) : Integrable fun x=>kinetic S.mass u x+S.potential x*u x^2 := by
 have := r.weight
 --> this : Weight S.potential
 exact (ik _ h).add (by fun_prop)
lemma fub {f:Config 8→ℝ} (h:Integrable f) : Integrable (fun c=>∫ y:Config 7,f (Fin.snoc y c)) ∧ ∫ x,f x = ∫ c,∫ y:Config 7,f (Fin.snoc y c) := by
 have p := (volume_preserving_piFinSuccAbove (fun _:Fin 8=>Space) (Fin.last 7)).symm
 --> p : MeasurePreserving (⇑(MeasurableEquiv.piFinSuccAbove (fun x => Space) (Fin.last 7)).symm) volume volume
 have e (z) : (MeasurableEquiv.piFinSuccAbove (fun _:Fin 8=>Space) (Fin.last 7)).symm z = Fin.snoc z.2 z.1 := Fin.insertNth_last' _ _
 --> e : ∀ (z : Space × (Fin 7 → Space)), (MeasurableEquiv.piFinSuccAbove (fun x => Space) (Fin.last 7)).symm z = Fin.snoc z.2 z.1
 have a := p.integrable_comp_of_integrable h
 --> a : Integrable (f ∘ ⇑(MeasurableEquiv.piFinSuccAbove (fun x => Space) (Fin.last 7)).symm) volume
 rw [←p.integral_comp' f]
 --> ⊢ … ∧ ∫ (x : Space × (Fin 7 → Space)), f ((MeasurableEquiv.piFinSuccAbove (fun x => Space) (Fin.last 7)).symm x) ∂volume = …
 simp only [Function.comp_def,e] at a ⊢
 --> a : Integrable (fun x => f (Fin.snoc x.2 x.1)) volume
 --> ⊢ … ∧ ∫ (x : Space × (Fin 7 → Space)), f (Fin.snoc x.2 x.1) ∂volume = …
 exact ⟨a.integral_prod_left,integral_prod _ a⟩
def J : Config 7 →L[ℝ] Config 8 := .pi (Fin.snoc (α:=fun _=>Config 7→L[ℝ] Space) (fun i=>.proj i) 0)
lemma sn {A:Type} (y:Fin 7→A) (c:A) : (Fin.snoc y c:Fin 8→A)=![y 0,y 1,y 2,y 3,y 4,y 5,y 6,c] := by
 funext i; /-> i : Fin (7 + 1)  ⊢ Fin.snoc y c i = ![y 0, y 1, y 2, y 3, y 4, y 5, y 6, c] i -/ fin_cases i <;> rfl
lemma low : AtLeast lighter (-1561.625) := by
 intro u h p
 --> u : (Fin 8 → Space) → ℝ;  h : Test u;  p : lighter.Allowed u
 --> ⊢ -1561.625 * ∫ (x : Fin 8 → Space), u x ^ 2 ≤ lighter.energy u
 have a := fub (f:=fun x=>u x^2) (by fun_prop)
 --> a : Integrable (fun c => ∫ (y : Config 7), u (Fin.snoc y c) ^ 2) volume ∧ ∫ (x : Config 8), u x ^ 2 = ∫ (c : Space) (y : Config 7), u (Fin.snoc y c) ^ 2
 have b := fub (iv rl h)
 --> b : Integrable (fun c => ∫ (y : Config 7), kinetic lighter.mass u (Fin.snoc y c) + lighter.potential (Fin.snoc y c) * u (Fin.snoc y c) ^ 2) volume ∧ ∫ (x : Config 8), kinetic lighter.mass u x + lighter.potential x * u x ^ 2 = ∫ (c : Space) (y : Config 7), kinetic lighter.mass u (Fin.snoc y c) + lighter.potential (Fin.snoc y c) * u (Fin.snoc y c) ^ 2
 have q := (volume_preserving_piFinSuccAbove (fun _:Fin 8=>Space) (Fin.last 7)).symm.integrable_comp_of_integrable (iv rl h)
 --> q : Integrable ((fun x => kinetic lighter.mass u x + lighter.potential x * u x ^ 2) ∘ ⇑(MeasurableEquiv.piFinSuccAbove (fun x => Space) (Fin.last 7)).symm) volume
 have e (z) : (MeasurableEquiv.piFinSuccAbove (fun _:Fin 8=>Space) (Fin.last 7)).symm z = Fin.snoc z.2 z.1 := Fin.insertNth_last' _ _
 --> e : ∀ (z : Space × (Fin 7 → Space)), (MeasurableEquiv.piFinSuccAbove (fun x => Space) (Fin.last 7)).symm z = Fin.snoc z.2 z.1
 simp only [Function.comp_def,e] at q
 --> q : Integrable (fun x => kinetic lighter.mass u (Fin.snoc x.2 x.1) + lighter.potential (Fin.snoc x.2 x.1) * u (Fin.snoc x.2 x.1) ^ 2) volume
 rw [Particles.energy,a.2,b.2,←integral_const_mul]
 --> ⊢ ∫ (a : Space), -1561.625 * ∫ (y : Config 7), u (Fin.snoc y a) ^ 2 ≤ ∫ (c : Space) (y : Config 7), kinetic lighter.mass u (Fin.snoc y c) + lighter.potential (Fin.snoc y c) * u (Fin.snoc y c) ^ 2
 apply integral_mono_ae (a.1.const_mul _) b.1
 --> ⊢ (fun x => -1561.625 * ∫ (y : Config 7), u (Fin.snoc y x) ^ 2) ≤ᵐ[volume] fun c => ∫ (y : Config 7), …
 filter_upwards [q.prod_right_ae] with c hc
 --> c : Space
 --> hc : Integrable (fun y => kinetic lighter.mass u (Fin.snoc y c) + lighter.potential (Fin.snoc y c) * u (Fin.snoc y c) ^ 2) volume
 --> ⊢ -1561.625 * ∫ (y : Config 7), u (Fin.snoc y c) ^ 2 ≤ …
 have j (y:Config 7) : (Fin.snoc y c:Config 8)=J y+Pi.single 7 c := by
  funext i; /-> i : Fin (7 + 1)  ⊢ Fin.snoc y c i = (J y + Pi.single 7 c) i -/ fin_cases i <;> simp [J,sn]
 have t : Test fun y:Config 7=>u (Fin.snoc y c) := by
  constructor
  --> ⊢ ContDiff ℝ ↑⊤ fun y => u (Fin.snoc y c)
  · simp only [j]; /-> ⊢ ContDiff ℝ ↑⊤ fun y => u (J y + Pi.single 7 c) -/ exact h.smooth.comp (by fun_prop)
  --> ⊢ HasCompactSupport fun y => u (Fin.snoc y c)
  · apply HasCompactSupport.intro (IsCompact.image h.compact (f:=fun (x:Config 8) (i:Fin 7)=>x i.castSucc) (by fun_prop))
    --> ⊢ ∀ x ∉ (fun x i => x i.castSucc) '' tsupport u, u (Fin.snoc x c) = 0
    intro y hy
    --> y : Fin 7 → Space;  hy : y ∉ (fun x i => x i.castSucc) '' tsupport u  ⊢ u (Fin.snoc y c) = 0
    by_contra n
    --> n : ¬u (Fin.snoc y c) = 0  ⊢ False
    exact hy ⟨_,subset_tsupport u n,by simp⟩
 have d (y i k) : pd (unitOf i k) (fun y:Config 7=>u (Fin.snoc y c)) y=pd (unitOf i.castSucc k) u (Fin.snoc y c) := by
  simp only [j,pd]
  --> ⊢ (fderiv ℝ (fun y => u (J y + Pi.single 7 c)) y) (unitOf i k) = (fderiv ℝ u (J y + Pi.single 7 c)) (unitOf i.castSucc k)
  erw [((h.smooth.differentiable (by simp) _).hasFDerivAt.comp y (J.hasFDerivAt.add_const (Pi.single 7 c))).fderiv]
  --> ⊢ (fderiv ℝ u (J y + Pi.single 7 c) ∘SL J) (unitOf i k) = …
  rw [ContinuousLinearMap.comp_apply]
  --> ⊢ (fderiv ℝ u (J y + Pi.single 7 c)) (J (unitOf i k)) = (fderiv ℝ u (J y + Pi.single 7 c)) (unitOf i.castSucc k)
  congr 1
  --> ⊢ J (unitOf i k) = unitOf i.castSucc k
  funext l
  --> l : Fin 8  ⊢ J (unitOf i k) l = unitOf i.castSucc k l
  refine Fin.lastCases ?_ (fun l=>?_) l
  --> ⊢ J (unitOf i k) (Fin.last 7) = unitOf i.castSucc k (Fin.last 7)
  · fin_cases i <;> simp [J,sn,unitOf]
  --> l : Fin 7  ⊢ J (unitOf i k) l.castSucc = unitOf i.castSucc k l.castSucc
  · simp [J,unitOf,Pi.single_apply]
 refine (mol c _ t ?_).trans (integral_mono (iv (regular_molecule _ _ _) t) hc fun y=>?_)
 --> ⊢ (molecule 7 4 [(31, c)]).Allowed fun y => u (Fin.snoc y c)
 · intro i l n s y
   --> i l : Fin 7;  n : i ≠ l;  s : ↑i < 4 ↔ ↑l < 4;  y : Fin 7 → Space
   --> ⊢ (fun y => u (Fin.snoc y c)) (y ∘ ⇑(Equiv.swap i l)) = -(fun y => u (Fin.snoc y c)) y
   have := p i.castSucc l.castSucc (by simpa using n) (by clear n; revert i l; decide) (Fin.snoc y c)
   --> this : u (Fin.snoc y c ∘ ⇑(Equiv.swap i.castSucc l.castSucc)) = if ![0, 0, 0, 0, 1, 1, 1, 2] i.castSucc ∈ [] then u (Fin.snoc y c) else -u (Fin.snoc y c)
   rw [if_neg List.not_mem_nil] at this
   --> this : u (Fin.snoc y c ∘ ⇑(Equiv.swap i.castSucc l.castSucc)) = -u (Fin.snoc y c)
   refine Eq.trans (congrArg u ?_) this
   --> ⊢ Fin.snoc (y ∘ ⇑(Equiv.swap i l)) c = Fin.snoc y c ∘ ⇑(Equiv.swap i.castSucc l.castSucc)
   funext k
   --> k : Fin (7 + 1)
   --> ⊢ Fin.snoc (y ∘ ⇑(Equiv.swap i l)) c k = (Fin.snoc y c ∘ ⇑(Equiv.swap i.castSucc l.castSucc)) k
   refine Fin.lastCases ?_ (fun k=>?_) k
   --> ⊢ Fin.snoc (y ∘ ⇑(Equiv.swap i l)) c (Fin.last 7) = … (Fin.last 7)
   · simp only [Function.comp,Equiv.swap_apply_of_ne_of_ne (Fin.castSucc_ne_last i).symm (Fin.castSucc_ne_last l).symm,Fin.snoc_last]
   --> k : Fin 7  ⊢ Fin.snoc (y ∘ ⇑(Equiv.swap i l)) c k.castSucc = … k.castSucc
   · simp only [Function.comp,(Fin.castSucc_injective 7).swap_apply,Fin.snoc_castSucc]
 --> y : Fin 7 → Space
 --> ⊢ kinetic (molecule 7 4 [(31, c)]).mass (fun y => u (Fin.snoc y c)) y + (molecule 7 4 [(31, c)]).potential y * (fun y => u (Fin.snoc y c)) y ^ 2 ≤ …
 apply add_le_add
 --> ⊢ kinetic (molecule 7 4 [(31, c)]).mass (fun y => u (Fin.snoc y c)) y ≤ kinetic lighter.mass u (Fin.snoc y c)
 · simp only [kinetic_eq,gradSqOf,d]
   --> ⊢ ∑ x, (∑ x_1, pd (unitOf x.castSucc x_1) u (Fin.snoc y c) ^ 2) / (2 * (molecule 7 4 [(31, c)]).mass x) ≤ ∑ i, (∑ k, pd (unitOf i k) u (Fin.snoc y c) ^ 2) / (2 * lighter.mass i)
   simp [Fin.sum_univ_seven,Fin.sum_univ_eight,lighter,moving,molecule]
   --> ⊢ 0 ≤ (∑ k, pd (unitOf 7 k) u (Fin.snoc y c) ^ 2) / (2 * 125612.7)
   positivity
 --> ⊢ (molecule 7 4 [(31, c)]).potential y * (fun y => u (Fin.snoc y c)) y ^ 2 ≤ lighter.potential (Fin.snoc y c) * u (Fin.snoc y c) ^ 2
 · apply le_of_eq
   --> ⊢ (molecule 7 4 [(31, c)]).potential y * (fun y => u (Fin.snoc y c)) y ^ 2 = lighter.potential (Fin.snoc y c) * u (Fin.snoc y c) ^ 2
   congr 1
   --> ⊢ (molecule 7 4 [(31, c)]).potential y = lighter.potential (Fin.snoc y c)
   simp only [lighter,moving,molecule,coulomb,←Finset.filter_gt_eq_Iio,Finset.sum_filter,Fin.sum_univ_seven,Fin.sum_univ_eight,sn]
   simp [nuclearRepulsion,norm_sub_rev c]
   ring
def tt : ℝ := 1/(1+7*(1/125612.7-1/129256.9))
def ee : ℝ := 125612.7/129256.9-1
def L0 : Config 8 →ₗ[ℝ] Config 8 where
 toFun x i := tt • (x i+ee • x 7)
 map_add' x y := by funext i; simp only [Pi.add_apply]; /-> i : Fin 8  ⊢ tt • (x i + y i + ee • (x 7 + y 7)) = tt • (x i + ee • x 7) + tt • (y i + ee • y 7) -/ module
 map_smul' a x := by funext i; simp only [Pi.smul_apply,RingHom.id_apply]; /-> i : Fin 8  ⊢ tt • (a • x i + ee • a • x 7) = a • tt • (x i + ee • x 7) -/ module
def LL : Config 8 ≃L[ℝ] Config 8 := (LinearEquiv.ofInjectiveEndo L0 (by
 --> ⊢ Function.Injective ⇑L0
 rw [injective_iff_map_eq_zero]
 --> ⊢ ∀ (a : Config 8), L0 a = 0 → a = 0
 intro x h
 --> x : Config 8;  h : L0 x = 0  ⊢ x = 0
 have a (i) : x i+ee • x 7=0 := (smul_eq_zero.1 (show tt • (x i+ee • x 7)=0 from congrFun h i)).resolve_left (by norm_num [tt])
 have b : (1+ee) • x 7=0 := by simpa [add_smul] using a 7
 have c := (smul_eq_zero.1 b).resolve_left (by norm_num [ee])
 --> c : x 7 = 0
 funext i
 --> i : Fin 8  ⊢ x i = 0 i
 simpa [c] using a i)).toContinuousLinearEquiv
lemma la (x i) : LL x i=tt • (x i+ee • x 7) := rfl
lemma cs (p:Fin 8→ℝ) : ∑ i,(tt*(p i+if i=7 then ee*∑ j,p j else 0))^2/(2*lighter.mass i) ≤ tt*∑ i,p i^2/(2*heavier.mass i) := by
 have a := sq_sum_le_card_mul_sum_sq (s:=Finset.univ) (f:=fun i:Fin 7=>p i.castSucc)
 --> a : (∑ i, p i.castSucc) ^ 2 ≤ ↑Finset.univ.card * ∑ i, p i.castSucc ^ 2
 have b := sq_nonneg (∑ i,p i)
 --> b : 0 ≤ (∑ i, p i) ^ 2
 simp [Fin.sum_univ_seven,Fin.sum_univ_eight,lighter,heavier,moving] at a ⊢
 --> a : (p 0 + p 1 + p 2 + p 3 + p 4 + p 5 + p 6) ^ 2 ≤ 7 * (p 0 ^ 2 + p 1 ^ 2 + p 2 ^ 2 + p 3 ^ 2 + p 4 ^ 2 + p 5 ^ 2 + p 6 ^ 2)
 --> ⊢ (tt * p 0) ^ 2 / 2 + (tt * p 1) ^ 2 / 2 + (tt * p 2) ^ 2 / 2 + (tt * p 3) ^ 2 / 2 + (tt * p 4) ^ 2 / 2 + (tt * p 5) ^ 2 / 2 + (tt * p 6) ^ 2 / 2 + (tt * (p 7 + ee * (p 0 + p 1 + p 2 + p 3 + p 4 + p 5 + p 6 + p 7))) ^ 2 / (2 * 125612.7) ≤ tt * (p 0 ^ 2 / 2 + p 1 ^ 2 / 2 + p 2 ^ 2 / 2 + p 3 ^ 2 / 2 + p 4 ^ 2 / 2 + p 5 ^ 2 / 2 + p 6 ^ 2 / 2 + p 7 ^ 2 / (2 * 129256.9))
 rw [Fin.sum_univ_eight] at b
 --> b : 0 ≤ (p 0 + p 1 + p 2 + p 3 + p 4 + p 5 + p 6 + p 7) ^ 2
 unfold tt ee
 linear_combination (1/(1+7*(1/125612.7-1/129256.9)))^2*(1/125612.7-1/129256.9)/2*(a+125612.7/129256.9*b)+(1/(1+7*(1/125612.7-1/129256.9)))^2*7*(1/125612.7-1/129256.9)/2/129256.9*sq_nonneg (p 7)
lemma kin (u x) : kinetic lighter.mass (fun x=>u (LL x)) x ≤ tt*kinetic heavier.mass u (LL x) := by
 have d (v) := pd_affine LL 0 u v x
 --> d : ∀ (v : Config 8), pd v (fun x => u (LL x + 0)) x = pd (LL v) u (LL x + 0)
 simp only [add_zero] at d
 --> d : ∀ (v : Config 8), pd v (fun x => u (LL x)) x = pd (LL v) u (LL x)
 have e (i k) : LL (unitOf i k)=tt • (unitOf i k+if i=7 then ee • ∑ j,unitOf j k else 0) := by
  funext l
  --> l : Fin 8  ⊢ LL (unitOf i k) l = (tt • (unitOf i k + if i = 7 then ee • ∑ j, unitOf j k else 0)) l
  by_cases h:i=7 <;> simp [la,unitOf,h,Finset.sum_apply]
 simp only [kinetic_eq,gradSqOf,d,Finset.sum_div]
 --> ⊢ ∑ x_1, ∑ i, pd (LL (unitOf x_1 i)) u (LL x) ^ 2 / (2 * lighter.mass x_1) ≤ tt * ∑ i, ∑ i_1, pd (unitOf i i_1) u (LL x) ^ 2 / (2 * heavier.mass i)
 rw [Finset.sum_comm,Finset.sum_comm (s:=(Finset.univ:Finset (Fin 8))),Finset.mul_sum]
 --> ⊢ ∑ y, ∑ x_1, pd (LL (unitOf x_1 y)) u (LL x) ^ 2 / (2 * lighter.mass x_1) ≤ ∑ i, tt * ∑ x_1, pd (unitOf x_1 i) u (LL x) ^ 2 / (2 * heavier.mass x_1)
 refine Finset.sum_le_sum fun k _=>?_
 --> k : Fin 3;  x✝ : k ∈ Finset.univ
 --> ⊢ ∑ x_1, pd (LL (unitOf x_1 k)) u (LL x) ^ 2 / (2 * lighter.mass x_1) ≤ tt * ∑ x_1, pd (unitOf x_1 k) u (LL x) ^ 2 / (2 * heavier.mass x_1)
 simpa only [pd,e,map_smul,map_add,apply_ite (fderiv ℝ u (LL x)),map_sum,map_zero,smul_eq_mul] using cs fun i=>pd (unitOf i k) u (LL x)
lemma pot (x) : lighter.potential x=tt*heavier.potential (LL x) := by
 have p : 0<tt := by norm_num [tt]
 simp only [lighter,heavier,moving,List.map_nil,List.sum_nil,nuclearRepulsion,add_zero,la,←smul_sub,add_sub_add_right_eq_sub,norm_smul,Real.norm_of_nonneg p.le,Finset.mul_sum,←mul_div_assoc,mul_div_mul_left _ _ p.ne']
lemma upp {E} (H:AtLeast lighter E) : AtLeast heavier (E/tt) := by
 intro u h p
 --> u : (Fin 8 → Space) → ℝ;  h : Test u;  p : heavier.Allowed u
 --> ⊢ E / tt * ∫ (x : Fin 8 → Space), u x ^ 2 ≤ heavier.energy u
 have t : Test fun x=>u (LL x) := ⟨h.smooth.comp LL.contDiff,h.compact.comp_homeomorph LL.toHomeomorph⟩
 have a := H _ t (fun i j n s x=>by
  --> i j : Fin 8;  n : i ≠ j;  s : ![0, 0, 0, 0, 1, 1, 1, 2] i = ![0, 0, 0, 0, 1, 1, 1, 2] j
  --> x : Fin 8 → Space
  --> ⊢ u (LL (x ∘ ⇑(Equiv.swap i j))) = if ![0, 0, 0, 0, 1, 1, 1, 2] i ∈ [] then u (LL x) else -u (LL x)
  have z : Equiv.swap i j 7=7 := by revert i j; /-> ⊢ ∀ (i j : Fin 8), i ≠ j → ![0, 0, 0, 0, 1, 1, 1, 2] i = ![0, 0, 0, 0, 1, 1, 1, 2] j → (Equiv.swap i j) 7 = 7 -/ decide
  refine Eq.trans (congrArg u ?_) (p i j n s (LL x))
  --> ⊢ LL (x ∘ ⇑(Equiv.swap i j)) = LL x ∘ ⇑(Equiv.swap i j)
  funext k
  --> k : Fin 8  ⊢ LL (x ∘ ⇑(Equiv.swap i j)) k = (LL x ∘ ⇑(Equiv.swap i j)) k
  simp only [la,Function.comp,z])
 --> a : E * ∫ (x : Fin 8 → Space), u (LL x) ^ 2 ≤ lighter.energy fun x => u (LL x)
 haveI : (volume:Measure (Config 8)).IsAddHaarMeasure := Measure.pi.isAddHaarMeasure _
 haveI := LL.isAddHaarMeasure_map volume
 --> this : (Measure.map (⇑LL) volume).IsAddHaarMeasure
 have m := Measure.isAddLeftInvariant_eq_smul ((volume:Measure (Config 8)).map LL) volume
 --> m : Measure.map (⇑LL) volume = (Measure.map (⇑LL) volume).addHaarScalarFactor volume • volume
 have cp := Measure.addHaarScalarFactor_pos_of_isAddHaarMeasure ((volume:Measure (Config 8)).map LL) volume
 --> cp : 0 < (Measure.map (⇑LL) volume).addHaarScalarFactor volume
 generalize Measure.addHaarScalarFactor ((volume:Measure (Config 8)).map LL) volume=c at m cp
 --> c : NNReal;  m : Measure.map (⇑LL) volume = c • volume;  cp : 0 < c
 have em : MeasurableEmbedding LL := LL.toHomeomorph.measurableEmbedding
 have I (f:Config 8→ℝ) : ∫ x,f (LL x)=c*∫ x,f x := by
  rw [←em.integral_map,m,integral_smul_nnreal_measure]; /-> ⊢ c • ∫ (x : Config 8), f x ∂volume = ↑c * ∫ (x : Config 8), f x -/ rfl
 let f := fun x=>kinetic heavier.mass u x+heavier.potential x*u x^2
 have i : Integrable (f ∘ LL) := by
  rw [←em.integrable_map_iff,m]; /-> ⊢ Integrable f (c • volume) -/ exact (iv rh h).smul_measure_nnreal
 have b : lighter.energy (fun x=>u (LL x)) ≤ ∫ x,tt*f (LL x) := integral_mono (iv rl t) (i.const_mul tt) fun x=>by
  --> x : Fin 8 → Space
  --> ⊢ kinetic lighter.mass (fun x => u (LL x)) x + lighter.potential x * (fun x => u (LL x)) x ^ 2 ≤ tt * f (LL x)
  simp only [f,pot]; /-> ⊢ … + tt * heavier.potential (LL x) * u (LL x) ^ 2 ≤ tt * (kinetic heavier.mass u (LL x) + heavier.potential (LL x) * u (LL x) ^ 2) -/ linarith [kin u x]
 rw [integral_const_mul,I f] at b
 --> b : (lighter.energy fun x => u (LL x)) ≤ tt * (↑c * ∫ (x : Config 8), f x)
 rw [I fun x=>u x^2] at a
 --> a : E * (↑c * ∫ (x : Config 8), u x ^ 2) ≤ lighter.energy fun x => u (LL x)
 rw [div_mul_eq_mul_div,div_le_iff₀ (by norm_num [tt])]
 --> ⊢ E * ∫ (x : Fin 8 → Space), u x ^ 2 ≤ heavier.energy u * tt
 apply le_of_mul_le_mul_left (a:=(c:ℝ)) _ cp
 --> ⊢ ↑c * (E * ∫ (x : Fin 8 → Space), u x ^ 2) ≤ ↑c * (heavier.energy u * tt)
 change _ ≤ _*((∫ x,f x)*_)
 --> ⊢ ↑c * (E * ∫ (x : Fin 8 → Space), u x ^ 2) ≤ ↑c * ((∫ (x : Fin 8 → Space), f x) * tt)
 linarith
theorem main : Facts → Claim (0) ∧ ¬Claim (0.00245353) := by
 intro _
 --> a✝ : Facts
 unfold Claim quantity
 --> ⊢ 0 ≤ lighter.groundEnergy - heavier.groundEnergy ∧ ¬245353e-8 ≤ lighter.groundEnergy - heavier.groundEnergy
 constructor
 --> ⊢ 0 ≤ lighter.groundEnergy - heavier.groundEnergy
 · rw [sub_nonneg,rl.le_groundEnergy_iff]
   --> ⊢ AtLeast lighter heavier.groundEnergy
   intro u h p
   --> u : (Fin 8 → Space) → ℝ;  h : Test u;  p : lighter.Allowed u
   --> ⊢ heavier.groundEnergy * ∫ (x : Fin 8 → Space), u x ^ 2 ≤ lighter.energy u
   refine (rh.le_groundEnergy_iff.1 le_rfl u h p).trans (integral_mono (iv rh h) (iv rl h) fun x=>add_le_add ?_ le_rfl)
   --> x : Fin 8 → Space  ⊢ kinetic heavier.mass u x ≤ kinetic lighter.mass u x
   simp [kinetic_eq,Fin.sum_univ_eight,lighter,heavier,moving,gradSqOf]
   --> ⊢ (∑ k, pd (unitOf 7 k) u x ^ 2) / (2 * 129256.9) ≤ (∑ k, pd (unitOf 7 k) u x ^ 2) / (2 * 125612.7)
   gcongr
   --> ⊢ 125612.7 ≤ 129256.9
   norm_num
 --> ⊢ ¬245353e-8 ≤ lighter.groundEnergy - heavier.groundEnergy
 · have a := rl.le_groundEnergy_iff.2 low
   --> a : -1561.625 ≤ lighter.groundEnergy
   have b := rh.le_groundEnergy_iff.2 (upp (rl.le_groundEnergy_iff.1 le_rfl))
   --> b : lighter.groundEnergy / tt ≤ heavier.groundEnergy
   norm_num [tt] at b
   --> b : lighter.groundEnergy / (1623630820263 / 1623633371203) ≤ heavier.groundEnergy
   linarith
end
end
```
